# The shift of B₂NH₂⁺ in a plasma: bounds proved in Lean

## Problem

I want rigorous lower and upper bounds on the change in the ground-state energy of the ion B₂NH₂⁺ (SMILES [B+]=NB) in a distorted geometry when it is put in a plasma, in hartree. Between every two charges, 1/r becomes exp(−μr)/r, as in Debye's theory, with μ = 0.041 per bohr. The change is the energy with this screening minus that without it. Otherwise the Hamiltonian is the nonrelativistic Coulomb one, with fixed point nuclei, and the energy includes their repulsion. The Lean file below gives their positions in bohr.

## Result

The exact value is between -11.2065261 and 2.43950001.

## The claim in Lean 4

```lean
import Mathlib

open MeasureTheory

abbrev Space := EuclideanSpace ℝ (Fin 3)

/-- `N` quantum particles: their masses, their potential energy, and a condition on their wave function. -/
structure Particles (N : ℕ) where
  mass : Fin N → ℝ
  potential : (Fin N → Space) → ℝ
  Allowed : ((Fin N → Space) → ℝ) → Prop

def Particles.IsState {N : ℕ} (S : Particles N) (ψ : (Fin N → Space) → ℝ) : Prop :=
  ContDiff ℝ (⊤ : ℕ∞) ψ ∧ HasCompactSupport ψ ∧ S.Allowed ψ ∧ ∫ x, ψ x ^ 2 = 1

noncomputable def kinetic {N : ℕ} (mass : Fin N → ℝ) (ψ : (Fin N → Space) → ℝ)
    (x : Fin N → Space) : ℝ :=
  ∑ i, ∑ k, fderiv ℝ ψ x (Pi.single i (EuclideanSpace.single k 1)) ^ 2 / (2 * mass i)

noncomputable def Particles.energy {N : ℕ} (S : Particles N) (ψ : (Fin N → Space) → ℝ) : ℝ :=
  ∫ x, (kinetic S.mass ψ x + S.potential x * ψ x ^ 2)

noncomputable def Particles.groundEnergy {N : ℕ} (S : Particles N) : ℝ :=
  sInf (S.energy '' {ψ | S.IsState ψ})

/-- The Pauli principle for electrons, of which the first `up` have spin up and the rest spin down. -/
def Pauli {N : ℕ} (up : ℕ) (ψ : (Fin N → Space) → ℝ) : Prop :=
  ∀ i j : Fin N, i ≠ j → (i.val < up ↔ j.val < up) → ∀ x, ψ (x ∘ Equiv.swap i j) = -ψ x

/-- The Coulomb energy of electrons at `x`, among nuclei given as (charge, position). -/
noncomputable def coulomb {N : ℕ} (nuclei : List (ℝ × Space)) (x : Fin N → Space) : ℝ :=
  ∑ i, ((∑ j ∈ Finset.Iio i, 1 / ‖x i - x j‖) - (nuclei.map fun n => n.1 / ‖x i - n.2‖).sum)

/-- The Coulomb repulsion of the nuclei, with each pair counted once. -/
noncomputable def nuclearRepulsion : List (ℝ × Space) → ℝ
  | [] => 0
  | n :: rest => (rest.map fun m => n.1 * m.1 / ‖n.2 - m.2‖).sum + nuclearRepulsion rest

/-- `N` electrons, `up` of them with spin up, among fixed nuclei. -/
noncomputable def molecule (N up : ℕ) (nuclei : List (ℝ × Space)) : Particles N where
  mass _ := 1
  potential x := coulomb nuclei x + nuclearRepulsion nuclei
  Allowed := Pauli up

/-- The same particles, with a further condition on their wave function. -/
def Particles.restrict {N : ℕ} (S : Particles N) (P : ((Fin N → Space) → ℝ) → Prop) : Particles N :=
  { S with Allowed := fun ψ => S.Allowed ψ ∧ P ψ }

/-- The same particles, with `V` added to their potential energy. -/
def Particles.perturb {N : ℕ} (S : Particles N) (V : (Fin N → Space) → ℝ) : Particles N :=
  { S with potential := fun x => S.potential x + V x }

/-- The energy levels, by the min-max principle. They are counted from 0, with multiplicity. -/
noncomputable def Particles.level {N : ℕ} (S : Particles N) (k : ℕ) : ℝ :=
  sInf {E | ∃ ψ : Fin (k + 1) → (Fin N → Space) → ℝ, ∀ c : Fin (k + 1) → ℝ, ∑ a, c a ^ 2 = 1 →
    S.IsState (∑ a, c a • ψ a) ∧ S.energy (∑ a, c a • ψ a) ≤ E}

noncomputable def mean {N : ℕ} (f ψ : (Fin N → Space) → ℝ) : ℝ :=
  ∫ x, f x * ψ x ^ 2

/-- The value of `A` in the ground state, or its least value if there are several: the lower limit of
`A ψ` as the energy of `ψ` tends to the lowest. -/
noncomputable def Particles.groundValue {N : ℕ} (S : Particles N) (A : ((Fin N → Space) → ℝ) → ℝ) : ℝ :=
  sSup {a | ∃ ε > 0, ∀ ψ, S.IsState ψ → S.energy ψ ≤ S.groundEnergy + ε → a ≤ A ψ}

/-- The repulsion of the nuclei, if two unit charges a distance `r` apart have the energy `v r`. -/
noncomputable def screenedRepulsion (v : ℝ → ℝ) : List (ℝ × Space) → ℝ
  | [] => 0
  | n :: rest => (rest.map fun m => n.1 * m.1 * v ‖n.2 - m.2‖).sum + screenedRepulsion v rest

/-- `molecule`, with `v r` in place of every `1 / r`. -/
noncomputable def screened (v : ℝ → ℝ) (N up : ℕ) (nuclei : List (ℝ × Space)) : Particles N where
  mass _ := 1
  potential x := screenedRepulsion v nuclei +
    ∑ i, ((∑ j ∈ Finset.Iio i, v ‖x i - x j‖) - (nuclei.map fun n => n.1 * v ‖x i - n.2‖).sum)
  Allowed := Pauli up

noncomputable def nuclei : List (ℝ × Space) :=
  [(5, !₂[-0.005, -0.093, -3.184]), (7, !₂[-0.005, 0.108, -0.535]), (5, !₂[0.074, -0.074, 2.57]),
   (1, !₂[-0.164, -1.862, 3.509]), (1, !₂[-0.142, 1.94, 3.308])]

noncomputable def quantity : ℝ :=
  (screened (fun r => Real.exp (-0.041 * r) / r) 18 9 nuclei).groundEnergy -
    (molecule 18 9 nuclei).groundEnergy

def Claim (bound : ℝ) : Prop :=
  bound ≤ quantity
```

## Numerical facts

These assertions were checked in ball arithmetic. The proof assumes them, as the proposition `Facts` about exact real numbers, with their definitions in the namespace `Numerics`. A body of `...` stands for an array in the certificate.

```python
def f(r: Real) -> Real:
    return (1-exp(-0.041*r))/r
assert 35*f(sqrt(7.057602))+25*f(sqrt(33.115118))+5*f(sqrt(47.950891))+5*f(sqrt(46.297922))+35*f(sqrt(9.680390))+7*f(sqrt(20.260117))+7*f(sqrt(18.143642))+5*f(sqrt(4.135309))+5*f(sqrt(4.647496))+1*f(sqrt(14.496089)) <= 4.9335261
```

## Proof

Comments that start with `-->` or `/->` are Lean's own output: what is new in the first goal and its hypotheses before the next tactic, apart from very long entries. In them, … is a subterm that hasn't changed since that goal or hypothesis was last shown.

```lean
noncomputable section
open Filter Topology
section
variable {ι : Type} [Fintype ι]
def P (k : ι → ι → ℝ) := (∀ i j, k i j=k j i) ∧ ∀ q : ι → ℝ, 0≤∑ i,∑ j,q i*q j*k i j
variable {k l : ι → ι → ℝ}
lemma piff : P k ↔ (Matrix.of k).PosSemidef := by
  rw [Matrix.posSemidef_iff_dotProduct_mulVec]
  apply and_congr
  · rw [Matrix.IsHermitian.ext_iff]; simp [eq_comm]
  · simp [dotProduct,Matrix.mulVec,Finset.mul_sum,mul_assoc,mul_comm (k _ _)]
lemma pm (a:P k) (b:P l) : P fun i j=>k i j*l i j :=
  piff.2 ((piff.1 a).hadamard (piff.1 b))
lemma pa (a:P k) (b:P l) : P fun i j=>k i j+l i j :=
  piff.2 ((piff.1 a).add (piff.1 b))
lemma pr (u:ι → ℝ) : P fun i j=>u i*u j := by
  refine ⟨fun _ _=>mul_comm _ _,fun q=>(mul_self_nonneg (∑ i,q i*u i)).trans_eq ?_⟩
  rw [Finset.sum_mul_sum]; congr! 2; ring
lemma pe (a:P k) (h:∀ i j,k i j=l i j) : P l := by rwa [← funext₂ h]
lemma pc (c:ℝ) (h:0≤c) : P fun _ _:ι=>c := pe (pr fun _=>√c) fun _ _=>Real.mul_self_sqrt h
lemma pl {α:Type} {f:Filter α} [f.NeBot] {s:α → ι → ι → ℝ} (h:∀ᶠ n in f,P (s n))
    (t:∀ i j,Tendsto (fun n=>s n i j) f (𝓝 (k i j))) : P k :=
  ⟨fun i j=>tendsto_nhds_unique_of_eventuallyEq (t i j) (t j i) (h.mono fun _ a=>a.1 i j),
   fun q=>ge_of_tendsto (tendsto_finset_sum _ fun i _=>tendsto_finset_sum _ fun j _=>(t i j).const_mul (q i*q j)) (h.mono fun _ a=>a.2 q)⟩
lemma px (a:P k) : P fun i j=>Real.exp (k i j) := by
  have b (n:ℕ) : P fun i j=>k i j^n := by
    induction n with
    --> ⊢ P fun i j => k i j ^ 0
    | zero => simpa using pc (ι:=ι) 1 zero_le_one
    --> h : P fun i j => k i j ^ n  ⊢ P fun i j => k i j ^ (n + 1)
    | succ n h => exact pm h a
  have c (n:ℕ) : P fun i j=>∑ m∈Finset.range n,k i j^m/m.factorial := by
    induction n with
    --> ⊢ P fun i j => ∑ m ∈ Finset.range 0, k i j ^ m / ↑m.factorial
    | zero => simpa using pc (ι:=ι) 0 le_rfl
    --> h : P fun i j => ∑ m ∈ Finset.range n, k i j ^ m / ↑m.factorial
    --> ⊢ P fun i j => ∑ m ∈ Finset.range (n + 1), k i j ^ m / ↑m.factorial
    | succ n h => exact pe (pa h (pm (b n) (pc (n.factorial:ℝ)⁻¹ (by positivity)))) fun i j=>by rw [Finset.sum_range_succ]; /-> i j : ι  ⊢ ∑ m ∈ Finset.range n, k i j ^ m / ↑m.factorial + k i j ^ n * (↑n.factorial)⁻¹ = ∑ x ∈ Finset.range n, k i j ^ x / ↑x.factorial + k i j ^ n / ↑n.factorial -/ rfl
  refine pl (f:=atTop) (.of_forall c) fun i j=>?_
  --> i j : ι
  --> ⊢ Tendsto (fun n => ∑ m ∈ Finset.range n, k i j ^ m / ↑m.factorial) atTop (𝓝 (Real.exp (k i j)))
  rw [Real.exp_eq_exp_ℝ]
  --> ⊢ Tendsto (fun n => ∑ m ∈ Finset.range n, k i j ^ m / ↑m.factorial) atTop (𝓝 (NormedSpace.exp (k i j)))
  exact (NormedSpace.expSeries_div_hasSum_exp (k i j)).tendsto_sum_nat
def it (g:ℝ) : ℕ → ℝ
  | 0=>0
  | n+1=>(g+it g n*it g n)*(1/2)
lemma itl (g:ℝ) (a:0≤g) (b:g≤1) : Tendsto (it g) atTop (𝓝 (1-√(1-g))) := by
  have s:=Real.sq_sqrt (sub_nonneg.2 b)
  --> s : √(1 - g) ^ 2 = 1 - g
  have z:=Real.sqrt_nonneg (1-g)
  --> z : 0 ≤ √(1 - g)
  have h (n) : 0≤ it g n ∧ it g n≤1-√(1-g) := by
    induction n with
    --> ⊢ 0 ≤ it g 0 ∧ it g 0 ≤ 1 - √(1 - g)
    | zero => rw [it]; /-> ⊢ 0 ≤ 0 ∧ 0 ≤ 1 - √(1 - g) -/ constructor <;> nlinarith
    --> h : 0 ≤ it g n ∧ it g n ≤ 1 - √(1 - g)  ⊢ 0 ≤ it g (n + 1) ∧ it g (n + 1) ≤ 1 - √(1 - g)
    | succ n h => rw [it]; /-> ⊢ 0 ≤ (g + it g n * it g n) * (1 / 2) ∧ (g + it g n * it g n) * (1 / 2) ≤ 1 - √(1 - g) -/ constructor <;> nlinarith [mul_self_le_mul_self h.1 h.2]
  have m : Monotone (it g) := monotone_nat_of_le_succ fun n=>by rw [it]; /-> n : ℕ  ⊢ it g n ≤ (g + it g n * it g n) * (1 / 2) -/ nlinarith [(h n).2]
  obtain ⟨c,t⟩ : ∃ c,Tendsto (it g) atTop (𝓝 c) := ⟨_,tendsto_atTop_ciSup m ⟨_,Set.forall_mem_range.2 fun n=>(h n).2⟩⟩
  have u:=le_of_tendsto' t fun n=>(h n).2
  --> u : c ≤ 1 - √(1 - g)
  have e : c=(g+c*c)*(1/2) := tendsto_nhds_unique (t.comp (tendsto_add_atTop_nat 1)) (((t.mul t).const_add g).mul_const (1/2))
  rw [show 1-g=(1-c)^2 by linarith,Real.sqrt_sq (by linarith)]
  --> ⊢ Tendsto (it g) atTop (𝓝 (1 - (1 - c)))
  simpa using t
lemma pg (p:ι → Space) (e:ℝ) (h:0≤e) : P fun i j=>Real.exp (-(e*‖p i-p j‖^2)) := by
  have a:=pa (pa (pr fun i=>p i 0) (pr fun i=>p i 1)) (pr fun i=>p i 2)
  --> a : P fun i j => (p i).ofLp 0 * (p j).ofLp 0 + (p i).ofLp 1 * (p j).ofLp 1 + (p i).ofLp 2 * (p j).ofLp 2
  refine pe (pm (px (pm a (pc (2*e) (by positivity)))) (pr fun i=>Real.exp (-e*‖p i‖^2))) fun i j=>?_
  --> i j : ι
  --> ⊢ Real.exp (((p i).ofLp 0 * (p j).ofLp 0 + (p i).ofLp 1 * (p j).ofLp 1 + (p i).ofLp 2 * (p j).ofLp 2) * (2 * e)) * (Real.exp (-e * ‖p i‖ ^ 2) * Real.exp (-e * ‖p j‖ ^ 2)) = Real.exp (-(e * ‖p i - p j‖ ^ 2))
  simp [← Real.exp_add,EuclideanSpace.norm_sq_eq,Fin.sum_univ_three]; /-> ⊢ … * (2 * e) + (-(e * ((p i).ofLp 0 ^ 2 + (p i).ofLp 1 ^ 2 + (p i).ofLp 2 ^ 2)) + -(e * ((p j).ofLp 0 ^ 2 + (p j).ofLp 1 ^ 2 + (p j).ofLp 2 ^ 2))) = -(e * (((p i).ofLp 0 - (p j).ofLp 0) ^ 2 + ((p i).ofLp 1 - (p j).ofLp 1) ^ 2 + ((p i).ofLp 2 - (p j).ofLp 2) ^ 2)) -/ ring
lemma py (p:ι → Space) (t:ℝ) (h:0≤t) : P fun i j=>Real.exp (-t*‖p i-p j‖) := by
  refine pl (f:=𝓝[>] (0:ℝ)) (s:=fun e i j=>Real.exp (-t*√((1-Real.exp (-(e*‖p i-p j‖^2)))/e))) ?_ fun i j=>?_
  --> ⊢ ∀ᶠ (n : ℝ) in 𝓝[>] 0, P fun i j => Real.exp (-t * √((1 - Real.exp (-(n * ‖p i - p j‖ ^ 2))) / n))
  · filter_upwards [self_mem_nhdsWithin] with e he
    --> e : ℝ;  he : e ∈ Set.Ioi 0
    --> ⊢ P fun i j => Real.exp (-t * √((1 - Real.exp (-(e * ‖p i - p j‖ ^ 2))) / e))
    have he : 0≤e := le_of_lt he
    have a (n) : P fun i j=>it (Real.exp (-(e*‖p i-p j‖^2))) n := by
      induction n with
      --> ⊢ P fun i j => it (Real.exp (-(e * ‖p i - p j‖ ^ 2))) 0
      | zero => exact pc 0 le_rfl
      --> h : P fun i j => it (Real.exp (-(e * ‖p i - p j‖ ^ 2))) n
      --> ⊢ P fun i j => it (Real.exp (-(e * ‖p i - p j‖ ^ 2))) (n + 1)
      | succ n h => exact pm (pa (pg p e he) (pm h h)) (pc (1/2) (by norm_num))
    have b:=pl (.of_forall a) fun i j=>itl _ (Real.exp_nonneg _) (Real.exp_le_one_iff.2 (neg_nonpos.2 (by positivity)))
    --> b : P fun i j => 1 - √(1 - Real.exp (-(e * ‖p i - p j‖ ^ 2)))
    refine pe (pm (px (pm b (pc (t/√e) (by positivity)))) (pc _ (Real.exp_nonneg (-t/√e)))) fun i j=>?_
    --> i j : ι
    --> ⊢ Real.exp ((1 - √…) * (t / √e)) * Real.exp (-t / √e) = Real.exp (-t * √((1 - Real.exp (-(e * ‖p i - p j‖ ^ 2))) / e))
    rw [← Real.exp_add,Real.sqrt_div' _ he]; congr 1; /-> ⊢ … * (t / √e) + -t / √e = -t * (√… / √e) -/ ring
  --> i j : ι
  --> ⊢ Tendsto (fun n => Real.exp (-t * √((1 - Real.exp (-(n * ‖p i - p j‖ ^ 2))) / n))) (𝓝[>] 0) (𝓝 (Real.exp (-t * ‖p i - p j‖)))
  · have a:=((((hasDerivAt_id' (0:ℝ)).mul_const (‖p i-p j‖^2)).neg.exp.const_sub 1).tendsto_slope_zero_right.sqrt.const_mul (-t)).rexp
    --> a : Tendsto (fun x => Real.exp (-t * √(x⁻¹ • (1 - Real.exp ((-fun y => y * ‖p i - p j‖ ^ 2) (0 + x)) - (1 - Real.exp ((-fun y => y * ‖p i - p j‖ ^ 2) 0)))))) (𝓝[>] 0) (𝓝 (Real.exp (-t * √(-(Real.exp ((-fun y => y * ‖p i - p j‖ ^ 2) 0) * -(1 * ‖p i - p j‖ ^ 2))))))
    simpa [div_eq_inv_mul] using a
def F (r:ℝ) := ∫ t in (0:ℝ)..0.041,Real.exp (-t*r)
lemma pf (p:ι → Space) (q:ι → ℝ) : 0≤∑ i,∑ j,q i*q j*F ‖p i-p j‖ := by
  have a:=intervalIntegral.integral_nonneg (μ:=volume) (show (0:ℝ)≤0.041 by norm_num) fun t h=>(py p t h.1).2 q
  --> a : 0 ≤ ∫ (u : ℝ) in 0..41e-3, ∑ i, ∑ j, q i * q j * (fun i j => Real.exp (-u * ‖p i - p j‖)) i j
  simp only [← Finset.sum_product'] at a ⊢
  --> a : 0 ≤ ∫ (u : ℝ) in 0..41e-3, ∑ x ∈ Finset.univ ×ˢ Finset.univ, q x.1 * q x.2 * Real.exp (-u * ‖p x.1 - p x.2‖)
  --> ⊢ 0 ≤ ∑ x ∈ Finset.univ ×ˢ Finset.univ, q x.1 * q x.2 * F ‖p x.1 - p x.2‖
  rw [intervalIntegral.integral_finset_sum (fun _ _=>Continuous.intervalIntegrable (by fun_prop) _ _)] at a
  --> a : 0 ≤ ∑ i ∈ Finset.univ ×ˢ Finset.univ, ∫ (x : ℝ) in 0..41e-3, q i.1 * q i.2 * Real.exp (-x * ‖p i.1 - p i.2‖)
  simpa only [intervalIntegral.integral_const_mul,F] using a
end
lemma F0 : F 0=0.041 := by simp [F]
lemma Fp (r) : 0≤F r := intervalIntegral.integral_nonneg (by norm_num) fun _ _=>Real.exp_nonneg _
lemma Fu (r) (h:0≤r) : F r≤0.041 := by
  rw [← F0]
  refine intervalIntegral.integral_mono_on (by norm_num) (Continuous.intervalIntegrable (by fun_prop) _ _) (Continuous.intervalIntegrable (by fun_prop) _ _) fun t a=>Real.exp_le_exp.2 (by nlinarith [a.1])
def Y (r:ℝ) := Real.exp (-0.041*r)/r
lemma Fe (r) (h:r≠0) : Y r=1/r-F r := by
  unfold F Y
  --> ⊢ Real.exp (-41e-3 * r) / r = 1 / r - ∫ (t : ℝ) in 0..41e-3, Real.exp (-t * r)
  simp only [neg_mul_comm]
  --> ⊢ Real.exp (41e-3 * -r) / r = 1 / r - ∫ (t : ℝ) in 0..41e-3, Real.exp (t * -r)
  rw [intervalIntegral.integral_comp_mul_right Real.exp (neg_ne_zero.2 h)]
  --> ⊢ Real.exp (41e-3 * -r) / r = 1 / r - (-r)⁻¹ • ∫ (x : ℝ) in 0 * -r..41e-3 * -r, Real.exp x
  simp; /-> ⊢ Real.exp (-(41e-3 * r)) / r = r⁻¹ + r⁻¹ * (Real.exp (-(41e-3 * r)) - 1) -/ ring
def R : Fin 5 → Space := ![!₂[-0.005,-0.093,-3.184],!₂[-0.005,0.108,-0.535],!₂[0.074,-0.074,2.57],!₂[-0.164,-1.862,3.509],!₂[-0.142,1.94,3.308]]
def Z : Fin 5 → ℝ := ![5,7,5,1,1]
lemma nu : nuclei=[(5,R 0),(7,R 1),(5,R 2),(1,R 3),(1,R 4)] := rfl
def C := screenedRepulsion F nuclei
lemma nn (h:Facts) : C≤4.9335261 ∧ screenedRepulsion Y nuclei=nuclearRepulsion nuclei-C := by
  have h01 : ‖R 0-R 1‖ = √7.057602 := by
    rw [EuclideanSpace.norm_eq]; congr 1; simp [R,Fin.sum_univ_three]; /-> ⊢ (-93e-3 - 0.108) ^ 2 + (-3.184 + 0.535) ^ 2 = 7.057602 -/ norm_num
  have h02 : ‖R 0-R 2‖ = √33.115118 := by
    rw [EuclideanSpace.norm_eq]; congr 1; simp [R,Fin.sum_univ_three]; /-> ⊢ (-5e-3 - 74e-3) ^ 2 + (-93e-3 + 74e-3) ^ 2 + (-3.184 - 2.57) ^ 2 = 33.115118 -/ norm_num
  have h03 : ‖R 0-R 3‖ = √47.950891 := by
    rw [EuclideanSpace.norm_eq]; congr 1; simp [R,Fin.sum_univ_three]; /-> ⊢ (-5e-3 + 0.164) ^ 2 + (-93e-3 + 1.862) ^ 2 + (-3.184 - 3.509) ^ 2 = 47.950891 -/ norm_num
  have h04 : ‖R 0-R 4‖ = √46.297922 := by
    rw [EuclideanSpace.norm_eq]; congr 1; simp [R,Fin.sum_univ_three]; /-> ⊢ (-5e-3 + 0.142) ^ 2 + (-93e-3 - 1.94) ^ 2 + (-3.184 - 3.308) ^ 2 = 46.297922 -/ norm_num
  have h12 : ‖R 1-R 2‖ = √9.680390 := by
    rw [EuclideanSpace.norm_eq]; congr 1; simp [R,Fin.sum_univ_three]; /-> ⊢ (-5e-3 - 74e-3) ^ 2 + (0.108 + 74e-3) ^ 2 + (-0.535 - 2.57) ^ 2 = 9.680390 -/ norm_num
  have h13 : ‖R 1-R 3‖ = √20.260117 := by
    rw [EuclideanSpace.norm_eq]; congr 1; simp [R,Fin.sum_univ_three]; /-> ⊢ (-5e-3 + 0.164) ^ 2 + (0.108 + 1.862) ^ 2 + (-0.535 - 3.509) ^ 2 = 20.260117 -/ norm_num
  have h14 : ‖R 1-R 4‖ = √18.143642 := by
    rw [EuclideanSpace.norm_eq]; congr 1; simp [R,Fin.sum_univ_three]; /-> ⊢ (-5e-3 + 0.142) ^ 2 + (0.108 - 1.94) ^ 2 + (-0.535 - 3.308) ^ 2 = 18.143642 -/ norm_num
  have h23 : ‖R 2-R 3‖ = √4.135309 := by
    rw [EuclideanSpace.norm_eq]; congr 1; simp [R,Fin.sum_univ_three]; /-> ⊢ (74e-3 + 0.164) ^ 2 + (-74e-3 + 1.862) ^ 2 + (2.57 - 3.509) ^ 2 = 4.135309 -/ norm_num
  have h24 : ‖R 2-R 4‖ = √4.647496 := by
    rw [EuclideanSpace.norm_eq]; congr 1; simp [R,Fin.sum_univ_three]; /-> ⊢ (74e-3 + 0.142) ^ 2 + (-74e-3 - 1.94) ^ 2 + (2.57 - 3.308) ^ 2 = 4.647496 -/ norm_num
  have h34 : ‖R 3-R 4‖ = √14.496089 := by
    rw [EuclideanSpace.norm_eq]; congr 1; simp [R,Fin.sum_univ_three]; /-> ⊢ (-0.164 + 0.142) ^ 2 + (-1.862 - 1.94) ^ 2 + (3.509 - 3.308) ^ 2 = 14.496089 -/ norm_num

  have e (s:ℝ) (h:0<s) : F √s=Numerics.f √s := by
    have a:=Fe √s (by positivity)
    --> a : Y √s = 1 / √s - F √s
    unfold Y at a; unfold Numerics.f
    --> a : Real.exp (-41e-3 * √s) / √s = 1 / √s - F √s  ⊢ F √s = (1 - Real.exp (-41e-3 * √s)) / √s
    linear_combination (norm:=(norm_num <;> ring_nf)) a
  simp only [C,nu,screenedRepulsion,nuclearRepulsion,List.map,List.sum_cons,List.sum_nil,h01,h02,h03,h04,h12,h13,h14,h23,h24,h34]
  simp (disch:=norm_num) only [e]
  constructor
  --> ⊢ 5 * 7 * Numerics.f √7.057602 + (5 * 5 * Numerics.f √33.115118 + (5 * 1 * Numerics.f √47.950891 + (5 * 1 * Numerics.f √46.297922 + 0))) + (7 * 5 * Numerics.f √9.680390 + (7 * 1 * Numerics.f √20.260117 + (7 * 1 * Numerics.f √18.143642 + 0)) + (5 * 1 * Numerics.f √4.135309 + (5 * 1 * Numerics.f √4.647496 + 0) + (1 * 1 * Numerics.f √14.496089 + 0 + (0 + 0)))) ≤ 4.9335261
  · have g := h
    --> g : Facts
    unfold Facts at g
    --> g : 35 * Numerics.f √7.057602 + 25 * Numerics.f √33.115118 + 5 * Numerics.f √47.950891 + 5 * Numerics.f √46.297922 + 35 * Numerics.f √9.680390 + 7 * Numerics.f √20.260117 + 7 * Numerics.f √18.143642 + 5 * Numerics.f √4.135309 + 5 * Numerics.f √4.647496 + 1 * Numerics.f √14.496089 ≤ 4.9335261 ∧ True
    try simp only [Numerics.Facts,and_true] at g
    push_cast at g
    linarith
  · unfold Y Numerics.f; push_cast; ring
lemma tri (k:Fin 18 → Fin 18 → ℝ) (h:∀ i j,k i j=k j i) : ∑ i,∑ j,k i j=2*(∑ i,∑ j∈Finset.Iio i,k i j)+∑ i,k i i := …  -- left out, as it's proved elsewhere
abbrev X := Fin 18 → Space
def W (x:X) := (∑ i,∑ a,Z a*F ‖x i-R a‖)-(∑ i,∑ j∈Finset.Iio i,F ‖x i-x j‖)-C
lemma wb (h:Facts) (x:X) : -11.2065261≤W x ∧ W x≤2.4395 := by
  unfold W
  --> ⊢ -11.2065261 ≤ ∑ i, ∑ a, Z a * F ‖x i - R a‖ - ∑ i, ∑ j < i, F ‖x i - x j‖ - C ∧ ∑ i, ∑ a, Z a * F ‖x i - R a‖ - ∑ i, ∑ j < i, F ‖x i - x j‖ - C ≤ 2.4395
  constructor
  --> ⊢ -11.2065261 ≤ ∑ i, ∑ a, Z a * F ‖x i - R a‖ - ∑ i, ∑ j < i, F ‖x i - x j‖ - C
  · have a : 0≤∑ i,∑ a,Z a*F ‖x i-R a‖ := Finset.sum_nonneg fun i _=>Finset.sum_nonneg fun a _=>mul_nonneg (by fin_cases a <;> simp [Z]) (Fp _)
    have b : ∑ i,∑ j∈Finset.Iio i,F ‖x i-x j‖≤6.273 := by
      refine (Finset.sum_le_sum fun i _=>Finset.sum_le_sum fun j _=>Fu _ (norm_nonneg _)).trans ?_
      --> ⊢ ∑ i, ∑ i < i, 41e-3 ≤ 6.273
      simp only [Finset.sum_const,Fin.card_Iio]; /-> ⊢ ∑ x, ↑x • 41e-3 ≤ 6.273 -/ norm_num [Fin.sum_univ_succ]
    linarith [(nn h).1]
  --> ⊢ ∑ i, ∑ a, Z a * F ‖x i - R a‖ - ∑ i, ∑ j < i, F ‖x i - x j‖ - C ≤ 2.4395
  · have a:=pf (Sum.elim x R) (Sum.elim (fun _=> -1) Z)
    --> a : 0 ≤ ∑ i, ∑ j, Sum.elim (fun x => -1) Z i * Sum.elim (fun x => -1) Z j * F ‖Sum.elim x R i - Sum.elim x R j‖
    have b:=tri (fun i j=>F ‖x i-x j‖) fun i j=>by rw [norm_sub_rev]
    --> b : ∑ i, ∑ j, F ‖x i - x j‖ = 2 * ∑ i, ∑ j < i, F ‖x i - x j‖ + ∑ i, F ‖x i - x i‖
    have c : ∑ a,∑ b,Z a*Z b*F ‖R a-R b‖=2*C+101*0.041 := by
      simp [C,nu,screenedRepulsion,Fin.sum_univ_five,Z,F0,norm_sub_rev]; ring
    have d : ∑ a,∑ i,Z a*F ‖R a-x i‖=∑ i,∑ a,Z a*F ‖x i-R a‖ := by
      rw [Finset.sum_comm]; /-> ⊢ ∑ y, ∑ x_1, Z x_1 * F ‖R x_1 - x y‖ = ∑ i, ∑ a, Z a * F ‖x i - R a‖ -/ simp only [norm_sub_rev]
    simp [Fintype.sum_sum_type,Finset.sum_add_distrib,F0] at a b
    --> a : 0 ≤ -∑ a₂, ∑ x_1, Z a₂ * F ‖R a₂ - x x_1‖ + ∑ x_1, ∑ x_2, F ‖x x_1 - x x_2‖ + (-∑ x_1, ∑ x_2, Z x_2 * F ‖x x_1 - R x_2‖ + ∑ a₂, ∑ a₂_1, Z a₂ * Z a₂_1 * F ‖R a₂ - R a₂_1‖)
    --> b : ∑ i, ∑ j, F ‖x i - x j‖ = 2 * ∑ i, ∑ j < i, F ‖x i - x j‖ + 18 * 41e-3
    linarith
abbrev S := screened Y 18 9 nuclei
abbrev M := molecule 18 9 nuclei
lemma nz (f:X →ₗ[ℝ] Space) (h:Function.Surjective f) (c:Space) : ∀ᵐ x:X,f x≠c :=
  (ae_comp_linearMap_mem_iff f volume volume h (measurableSet_singleton c).compl).2 (by simp [ae_iff])
lemma pot (h:Facts) : ∀ᵐ x:X,S.potential x=M.potential x+W x := by
  have a : ∀ᵐ x:X,∀ i a,x i≠R a := ae_all_iff.2 fun i=>ae_all_iff.2 fun a=>nz (LinearMap.proj i) (fun y=>⟨fun _=>y,rfl⟩) _
  have b : ∀ᵐ x:X,∀ i j,j< i → x i-x j≠0 := by
    simp only [ae_all_iff]; intro i j h
    --> i j : Fin 18;  h : j < i  ⊢ ∀ᵐ (a : X), a i - a j ≠ 0
    exact nz ((LinearMap.proj i:X →ₗ[ℝ] Space)-LinearMap.proj j) (fun y=>⟨Pi.single i y,by simp [h.ne]⟩) 0
  filter_upwards [a,b] with x a b
  --> x : X;  a : ∀ (i : Fin 18) (a : Fin 5), x i ≠ R a;  b : ∀ (i j : Fin 18), j < i → x i - x j ≠ 0
  have c (i k):=Fe ‖x i-R k‖ (by simpa [sub_eq_zero] using a i k)
  --> c : ∀ (i : Fin 18) (k : Fin 5), Y ‖x i - R k‖ = 1 / ‖x i - R k‖ - F ‖x i - R k‖
  have d (i) : ∑ j∈Finset.Iio i,Y ‖x i-x j‖=∑ j∈Finset.Iio i,(1/‖x i-x j‖-F ‖x i-x j‖) := Finset.sum_congr rfl fun j h=>Fe _ (norm_ne_zero_iff.2 (b i j (Finset.mem_Iio.1 h)))
  have e (i) : (nuclei.map fun n=>n.1*Y ‖x i-n.2‖).sum=(nuclei.map fun n=>n.1/‖x i-n.2‖).sum-∑ a,Z a*F ‖x i-R a‖ := by
    simp [nu,c,Fin.sum_univ_five,Z]; /-> ⊢ 5 * (‖x i - R 0‖⁻¹ - F ‖x i - R 0‖) + (7 * (‖x i - R 1‖⁻¹ - F ‖x i - R 1‖) + (5 * (‖x i - R 2‖⁻¹ - F ‖x i - R 2‖) + (‖x i - R 3‖⁻¹ - F ‖x i - R 3‖ + (‖x i - R 4‖⁻¹ - F ‖x i - R 4‖)))) = 5 / ‖x i - R 0‖ + (7 / ‖x i - R 1‖ + (5 / ‖x i - R 2‖ + (‖x i - R 3‖⁻¹ + ‖x i - R 4‖⁻¹))) - (5 * F ‖x i - R 0‖ + 7 * F ‖x i - R 1‖ + 5 * F ‖x i - R 2‖ + F ‖x i - R 3‖ + F ‖x i - R 4‖) -/ ring
  simp only [S,M,screened,molecule,coulomb,W,d,e,(nn h).2,Finset.sum_sub_distrib]; /-> ⊢ nuclearRepulsion nuclei - C + (∑ x_1, ∑ x_2 < x_1, 1 / ‖x x_1 - x x_2‖ - ∑ x_1, ∑ x_2 < x_1, F ‖x x_1 - x x_2‖ - (∑ x_1, (List.map (fun n => n.1 / ‖x x_1 - n.2‖) nuclei).sum - ∑ x_1, ∑ a, Z a * F ‖x x_1 - R a‖)) = ∑ x_1, ∑ j < x_1, 1 / ‖x x_1 - x j‖ - ∑ x_1, (List.map (fun n => n.1 / ‖x x_1 - n.2‖) nuclei).sum + nuclearRepulsion nuclei + (∑ x_1, ∑ a, Z a * F ‖x x_1 - R a‖ - ∑ i, ∑ j < i, F ‖x i - x j‖ - C) -/ ring
@[fun_prop] lemma Fc : Continuous F := intervalIntegral.continuous_parametric_intervalIntegral_of_continuous' (by fun_prop) _ _
lemma en (h:Facts) (u) (s:M.IsState u) : -11.2065261≤S.energy u-M.energy u ∧ S.energy u-M.energy u≤2.4395 := by
  have n:=s.2.2.2
  --> n : ∫ (x : Fin 18 → Space), u x ^ 2 = 1
  have i : Integrable (fun x=>u x^2) := Integrable.of_integral_ne_zero (by rw [n]; /-> ⊢ 1 ≠ 0 -/ norm_num)
  have j : Integrable (fun x=>W x*u x^2) := i.bdd_mul (c:=20) (Continuous.aestronglyMeasurable (by unfold W; fun_prop)) (.of_forall fun x=>by
    --> x : X  ⊢ ‖W x‖ ≤ 20
    have:=wb h x
    --> this : -11.2065261 ≤ W x ∧ W x ≤ 2.4395
    rw [Real.norm_eq_abs,abs_le]; /-> ⊢ -20 ≤ W x ∧ W x ≤ 20 -/ constructor <;> linarith)
  let g (x) := kinetic M.mass u x+M.potential x*u x^2
  have e : S.energy u=∫ x,g x+W x*u x^2 := integral_congr_ae ((pot h).mono fun x a=>by
    --> x : X;  a : S.potential x = M.potential x + W x
    --> ⊢ (fun x => kinetic S.mass u x + S.potential x * u x ^ 2) x = (fun x => g x + W x * u x ^ 2) x
    dsimp only [g]; rw [a,show S.mass=M.mass from rfl]; /-> ⊢ kinetic M.mass u x + (M.potential x + W x) * u x ^ 2 = kinetic M.mass u x + M.potential x * u x ^ 2 + W x * u x ^ 2 -/ ring)
  rw [e,show M.energy u=∫ x,g x from rfl]
  --> ⊢ -11.2065261 ≤ (∫ (x : Fin 18 → Space), g x + W x * u x ^ 2) - ∫ (x : Fin 18 → Space), g x ∧ (∫ (x : Fin 18 → Space), g x + W x * u x ^ 2) - ∫ (x : Fin 18 → Space), g x ≤ 2.4395
  by_cases k:Integrable g
  --> k : Integrable g volume
  · rw [integral_add k j]
    --> ⊢ -11.2065261 ≤ ((∫ (a : Fin 18 → Space), g a) + ∫ (a : Fin 18 → Space), W a * u a ^ 2) - ∫ (x : Fin 18 → Space), g x ∧ ((∫ (a : Fin 18 → Space), g a) + ∫ (a : Fin 18 → Space), W a * u a ^ 2) - ∫ (x : Fin 18 → Space), g x ≤ 2.4395
    have a:=integral_mono (i.const_mul _) j fun x=>mul_le_mul_of_nonneg_right (wb h x).1 (sq_nonneg (u x))
    --> a : ∫ (x : Fin 18 → Space), -11.2065261 * u x ^ 2 ≤ ∫ (x : Fin 18 → Space), W x * u x ^ 2
    have b:=integral_mono j (i.const_mul _) fun x=>mul_le_mul_of_nonneg_right (wb h x).2 (sq_nonneg (u x))
    --> b : ∫ (x : X), W x * u x ^ 2 ≤ ∫ (x : X), 2.4395 * u x ^ 2
    rw [integral_const_mul,n] at a b
    --> a : -11.2065261 * 1 ≤ ∫ (x : Fin 18 → Space), W x * u x ^ 2
    --> b : ∫ (x : X), W x * u x ^ 2 ≤ 2.4395 * 1
    constructor <;> linarith
  --> k : ¬Integrable g volume
  · rw [integral_undef k,integral_undef (f:=fun x=>g x+W x*u x^2) fun a=>k ((integrable_add_iff_integrable_left' j).1 a)]; /-> ⊢ -11.2065261 ≤ 0 - 0 ∧ 0 - 0 ≤ 2.4395 -/ norm_num
lemma infs {α:Type} (s:Set α) (f g:α → ℝ) (a b:ℝ) (hb:0≤b) (h:∀ x∈s,a≤f x-g x ∧ f x-g x≤b) : sInf (f '' s)-sInf (g '' s)≤b := by
  rcases s.eq_empty_or_nonempty with rfl|n
  --> h : ∀ x ∈ ∅, a ≤ f x - g x ∧ f x - g x ≤ b  ⊢ sInf (f '' ∅) - sInf (g '' ∅) ≤ b
  · simpa
  --> n : s.Nonempty
  by_cases k:BddBelow (f '' s)
  --> k : BddBelow (f '' s)
  · rw [sub_le_comm]; apply le_csInf (n.image g)
    --> ⊢ ∀ b_1 ∈ g '' s, sInf (f '' s) - b ≤ b_1
    rintro _ ⟨x,m,rfl⟩
    --> x : α;  m : x ∈ s  ⊢ sInf (f '' s) - b ≤ g x
    linarith [csInf_le k ⟨x,m,rfl⟩,h x m]
  --> k : ¬BddBelow (f '' s)
  · have l : ¬BddBelow (g '' s) := fun ⟨c,d⟩=>k ⟨c+a,by rintro _ ⟨x,m,rfl⟩; /-> x✝ : BddBelow (g '' s);  c : ℝ;  d : c ∈ lowerBounds (g '' s);  x : α;  m : x ∈ s  ⊢ c + a ≤ f x -/ linarith [d ⟨x,m,rfl⟩,h x m]⟩
    simpa [Real.sInf_of_not_bddBelow k,Real.sInf_of_not_bddBelow l]
theorem main : Facts → Claim (-11.2065261) ∧ ¬Claim (2.43950001) := by
  intro h
  --> h : Facts
  have a : S.groundEnergy-M.groundEnergy≤2.4395 := infs {u|M.IsState u} S.energy M.energy _ _ (by norm_num) (en h)
  have b : M.groundEnergy-S.groundEnergy≤11.2065261 := infs {u|M.IsState u} M.energy S.energy (-3) _ (by norm_num) fun u s=>by constructor <;> linarith [en h u s]
  have e : quantity=S.groundEnergy-M.groundEnergy := rfl
  unfold Claim; rw [e,not_le]; /-> ⊢ -11.2065261 ≤ S.groundEnergy - M.groundEnergy ∧ S.groundEnergy - M.groundEnergy < 2.43950001 -/ constructor <;> linarith
end
```
